# PO: electron repulsion: bounds proved in Lean

## Problem

I want rigorous lower and upper bounds on the electrons' repulsion energy in the ground state of PO with its nuclei 2.838 bohr apart. That is the mean of 1/rᵢⱼ summed over the pairs of electrons, in hartree. The Hamiltonian is the nonrelativistic Coulomb one, with fixed point nuclei, whose positions the Lean file below gives in bohr. If the lowest level is degenerate, I want the least value over its real wave functions.

## Result

The exact value is between 0 and 346.3590001.

## The claim in Lean 4

```lean
import Mathlib

open MeasureTheory

abbrev Space := EuclideanSpace ℝ (Fin 3)

/-- `N` quantum particles: their masses, their potential energy, and a condition on their wave function. -/
structure Particles (N : ℕ) where
  mass : Fin N → ℝ
  potential : (Fin N → Space) → ℝ
  Allowed : ((Fin N → Space) → ℝ) → Prop

def Particles.IsState {N : ℕ} (S : Particles N) (ψ : (Fin N → Space) → ℝ) : Prop :=
  ContDiff ℝ (⊤ : ℕ∞) ψ ∧ HasCompactSupport ψ ∧ S.Allowed ψ ∧ ∫ x, ψ x ^ 2 = 1

noncomputable def kinetic {N : ℕ} (mass : Fin N → ℝ) (ψ : (Fin N → Space) → ℝ)
    (x : Fin N → Space) : ℝ :=
  ∑ i, ∑ k, fderiv ℝ ψ x (Pi.single i (EuclideanSpace.single k 1)) ^ 2 / (2 * mass i)

noncomputable def Particles.energy {N : ℕ} (S : Particles N) (ψ : (Fin N → Space) → ℝ) : ℝ :=
  ∫ x, (kinetic S.mass ψ x + S.potential x * ψ x ^ 2)

noncomputable def Particles.groundEnergy {N : ℕ} (S : Particles N) : ℝ :=
  sInf (S.energy '' {ψ | S.IsState ψ})

/-- The Pauli principle for electrons, of which the first `up` have spin up and the rest spin down. -/
def Pauli {N : ℕ} (up : ℕ) (ψ : (Fin N → Space) → ℝ) : Prop :=
  ∀ i j : Fin N, i ≠ j → (i.val < up ↔ j.val < up) → ∀ x, ψ (x ∘ Equiv.swap i j) = -ψ x

/-- The Coulomb energy of electrons at `x`, among nuclei given as (charge, position). -/
noncomputable def coulomb {N : ℕ} (nuclei : List (ℝ × Space)) (x : Fin N → Space) : ℝ :=
  ∑ i, ((∑ j ∈ Finset.Iio i, 1 / ‖x i - x j‖) - (nuclei.map fun n => n.1 / ‖x i - n.2‖).sum)

/-- The Coulomb repulsion of the nuclei, with each pair counted once. -/
noncomputable def nuclearRepulsion : List (ℝ × Space) → ℝ
  | [] => 0
  | n :: rest => (rest.map fun m => n.1 * m.1 / ‖n.2 - m.2‖).sum + nuclearRepulsion rest

/-- `N` electrons, `up` of them with spin up, among fixed nuclei. -/
noncomputable def molecule (N up : ℕ) (nuclei : List (ℝ × Space)) : Particles N where
  mass _ := 1
  potential x := coulomb nuclei x + nuclearRepulsion nuclei
  Allowed := Pauli up

/-- The same particles, with a further condition on their wave function. -/
def Particles.restrict {N : ℕ} (S : Particles N) (P : ((Fin N → Space) → ℝ) → Prop) : Particles N :=
  { S with Allowed := fun ψ => S.Allowed ψ ∧ P ψ }

/-- The same particles, with `V` added to their potential energy. -/
def Particles.perturb {N : ℕ} (S : Particles N) (V : (Fin N → Space) → ℝ) : Particles N :=
  { S with potential := fun x => S.potential x + V x }

/-- The energy levels, by the min-max principle. They are counted from 0, with multiplicity. -/
noncomputable def Particles.level {N : ℕ} (S : Particles N) (k : ℕ) : ℝ :=
  sInf {E | ∃ ψ : Fin (k + 1) → (Fin N → Space) → ℝ, ∀ c : Fin (k + 1) → ℝ, ∑ a, c a ^ 2 = 1 →
    S.IsState (∑ a, c a • ψ a) ∧ S.energy (∑ a, c a • ψ a) ≤ E}

noncomputable def mean {N : ℕ} (f ψ : (Fin N → Space) → ℝ) : ℝ :=
  ∫ x, f x * ψ x ^ 2

/-- The value of `A` in the ground state, or its least value if there are several: the lower limit of
`A ψ` as the energy of `ψ` tends to the lowest. -/
noncomputable def Particles.groundValue {N : ℕ} (S : Particles N) (A : ((Fin N → Space) → ℝ) → ℝ) : ℝ :=
  sSup {a | ∃ ε > 0, ∀ ψ, S.IsState ψ → S.energy ψ ≤ S.groundEnergy + ε → a ≤ A ψ}

/-- The sum of `g` of the distance over the pairs of electrons, with each pair counted once. -/
noncomputable def pairSum {N : ℕ} (g : ℝ → ℝ) (x : Fin N → Space) : ℝ :=
  ∑ i, ∑ j ∈ Finset.Iio i, g ‖x i - x j‖

noncomputable def nuclei : List (ℝ × Space) :=
  [(15, !₂[0, 0, -0.987]), (8, !₂[0, 0, 1.851])]

noncomputable def quantity : ℝ :=
  (molecule 23 12 nuclei).groundValue (mean (pairSum fun r => 1 / r))

def Claim (bound : ℝ) : Prop :=
  bound ≤ quantity
```

## Numerical facts

These assertions were checked in ball arithmetic. The proof assumes them, as the proposition `Facts` about exact real numbers, with their definitions in the namespace `Numerics`. A body of `...` stands for an array in the certificate.

```python
# Left out here: 102 repetitive lines, which define qm_gauss_derivative, qm_gauss_coefficient, qm_boys_down, qm_hermite_coulomb, qm_expansion, qm_product, qm_overlap, qm_slopes, qm_triple, ex, ce, an and more.

def HH(p:Nat,q:Nat)->Real:
    return TT(p,q)/2-15*VV(p,q,-0.987)-8*VV(p,q,1.851)
assert all(0<ex(p) for p in range(55))
assert show(sum((D0(p,q)+D1(p,q))*HH(p,q) for p in range(55) for q in range(55))+sum(((D0(p,q)+D1(p,q))*(D0(r,s)+D1(r,s))-D0(p,s)*D0(q,r)-D1(p,s)*D1(q,r))*GG(p,q,r,s) for p in range(55) for q in range(55) for r in range(55) for s in range(55))/2)<EU

kk=pi/5.676
def cap(a:Real,b:Real)->Real:
    return (abs(a)+0.00001)**2/max(abs(a)+0.00001,abs(b)-0.00001)
def cell(t:Real)->Real:
    return kk*(15*cap(sin(t),t)+8*cap(sin(t-pi/2),t-pi/2))+kk**2/2-4.5*(sin(t)**2-0.00002)
assert all(cell(real(i)/100000-10)<=6.241 for i in range(2000001))
```

The certificate's arrays, by value or by size: ex: 55; ce: 55 × 3; an: 55 × 3; co: 2 × 12 × 55.

The calls to `show` printed:

```text
[-457.6865916548186413728686 +/- 1.66e-23]
```

## Proof

Comments that start with `-->` or `/->` are Lean's own output: what is new in the first goal and its hypotheses before the next tactic, apart from very long entries. In them, … is a subterm that hasn't changed since that goal or hypothesis was last shown.

```lean
-- Left out here: 1339 repetitive declarations (Config, unit, unitOf, …, Facts).
section
open QM Numerics Finset
noncomputable section
def cP : Space := !₂[0,0,-0.987]
def cO : Space := !₂[0,0,1.851]
def vv (y:Space) : ℝ := -15*(1/‖y-cP‖)+ -8*(1/‖y-cO‖)
@[fun_prop] lemma wv : Weight vv := by unfold vv; fun_prop
lemma vve (y:Space) : -(nuclei.map fun n => n.1/‖y-n.2‖).sum=vv y := by
  simp only [nuclei,vv,cP,cO,List.map,List.sum_cons,List.sum_nil]; ring
def bb (p:ℕ) := gto (ex p) (.toLp 2 fun k => ce p k) (fun k => an p k)
lemma upper (h:Up.Facts) : (molecule 23 12 nuclei).groundEnergy < nuclearRepulsion nuclei+EU := by
  obtain ⟨h0,h1,hx,he,-⟩ := h
  --> h0 : ∀ i < 12, 0 < W0 i i;  h1 : ∀ i < 11, 0 < W1 i i;  hx : ∀ p < 55, 0 < ex p
  --> he : ∑ p ∈ range 55, ∑ q ∈ range 55, (D0 p q + D1 p q) * HH p q + (∑ p ∈ range 55, ∑ q ∈ range 55, ∑ r ∈ range 55, ∑ s ∈ range 55, ((D0 p q + D1 p q) * (D0 r s + D1 r s) - D0 p s * D0 q r - D1 p s * D1 q r) * GG p q r s) / 2 < EU
  have hb : ∀p<55, Trial (bb p) := fun p hp => by
    --> p : ℕ;  hp : p < 55  ⊢ Trial (bb p)
    have := hx p hp
    --> this : 0 < ex p
    unfold bb; /-> ⊢ Trial (gto (ex p) (WithLp.toLp 2 fun k => ce p ↑k) fun k => an p ↑k) -/ fun_prop (disch := assumption)
  have pp := fun p hp q hq => add_pos (hx p hp) (hx q hq)
  --> pp : ∀ p < 55, ∀ q < 55, 0 < ex p + ex q
  have hS : ∀p<55,∀q<55,∫y,bb p y*bb q y=SS p q := fun p hp q hq => by
    --> p : ℕ;  hp : p < 55;  q : ℕ;  hq : q < 55  ⊢ ∫ (y : Space), bb p y * bb q y = SS p q
    unfold bb SS; /-> ⊢ ∫ (y : Space), gto (ex p) (WithLp.toLp 2 fun k => ce p ↑k) (fun k => an p ↑k) y * gto (ex q) (WithLp.toLp 2 fun k => ce q ↑k) (fun k => an q ↑k) y = ∏ k ∈ range 3, qm_overlap (ex p) (ce p k) (an p k) (ex q) (ce q k) (an q k) -/ rw [gto_overlap (pp p hp q hq),prod_range]
  have a := orbitals_of_gramSchmidt (n:=12) (U:=U0) hb SS (co 0) W0 hS (fun _ _ _ _ => by rw [W0]) (fun _ _ => by rw [U0]) h0
  --> a : Orbitals 12 (combine 55 bb U0)
  have b := orbitals_of_gramSchmidt (n:=11) (U:=U1) hb SS (co 1) W1 hS (fun _ _ _ _ => by rw [W1]) (fun _ _ => by rw [U1]) h1
  --> b : Orbitals 11 (combine 55 bb U1)
  obtain ⟨t,u,n⟩ := occupy_spec (N:=23) a b rfl
  --> t : Trial (occupy 23 12 (combine 55 bb U0) (combine 55 bb U1))
  --> u : Pauli 12 (occupy 23 12 (combine 55 bb U0) (combine 55 bb U1))
  --> n : ∫ (x : Config 23), occupy 23 12 (combine 55 bb U0) (combine 55 bb U1) x ^ 2 = 1
  apply (regular_molecule 23 12 nuclei).groundEnergy_lt ((smoothable_pauli 12).admits t u)
  --> ⊢ (molecule 23 12 nuclei).energy (occupy 23 12 (combine 55 bb U0) (combine 55 bb U1)) < (nuclearRepulsion nuclei + EU) * ∫ (x : Config 23), occupy 23 12 (combine 55 bb U0) (combine 55 bb U1) x ^ 2
  rw [n,mul_one,←form_self,(elements_molecule 23 12 nuclei).density (P:=D0) (Q:=D1) hb a b rfl (fun _ _=>rfl) (fun _ _=>rfl),add_assoc,add_lt_add_iff_left]
  --> ⊢ ∑ p ∈ range 55, ∑ q ∈ range 55, (D0 p q + D1 p q) * form₁ (fun y => -(List.map (fun n => n.1 / ‖y - n.2‖) nuclei).sum) (bb p) (bb q) + (∑ p ∈ range 55, ∑ q ∈ range 55, ∑ r ∈ range 55, ∑ s ∈ range 55, ((D0 p q + D1 p q) * (D0 r s + D1 r s) - D0 p s * D0 q r - D1 p s * D1 q r) * ∫ (y : Space) (z : Space), (bb p * bb q) y * (bb r * bb s) z / ‖y - z‖) / 2 < EU
  refine lt_of_eq_of_lt (congrArg₂ (·+·) ?_ (congrArg (·/(2:ℝ)) ?_)) he
  --> ⊢ … = ∑ p ∈ range 55, ∑ q ∈ range 55, (D0 p q + D1 p q) * HH p q
  all_goals
    refine sum_congr rfl fun p hp => sum_congr rfl fun q hq => ?_
    rw [mem_range] at hp hq
    have z := pp p hp q hq
  --> p : ℕ;  hp : p < 55;  q : ℕ;  hq : q < 55;  z : 0 < ex p + ex q  ⊢ … = (D0 p q + D1 p q) * HH p q
  · congr 1
    --> ⊢ form₁ (fun y => -(List.map (fun n => n.1 / ‖y - n.2‖) nuclei).sum) (bb p) (bb q) = HH p q
    have tp := hb p hp
    --> tp : Trial (bb p)
    have tq := hb q hq
    --> tq : Trial (bb q)
    have V (w:ℝ) : ∫y:Space,1/‖y- !₂[0,0,w]‖*(bb p y*bb q y)=VV p q w := by
      unfold bb; rw [gto_coulomb z]; simp only [hermiteCoulomb_eq]; rfl
    have T : ∑k,∫y,pd (unit k) (bb p) y*pd (unit k) (bb q) y=TT p q := by
      simp only [bb,gto_slopes z,TT,sum_range,prod_range,Fin.val_inj]
    simp only [vve]
    --> ⊢ form₁ (fun y => vv y) (bb p) (bb q) = HH p q
    rw [HH,←V,←V,←T]
    --> ⊢ form₁ (fun y => vv y) (bb p) (bb q) = ((∑ k, ∫ (y : Space), pd (unit k) (bb p) y * pd (unit k) (bb q) y) / 2 - 15 * ∫ (y : Space), 1 / ‖y - !₂[0, 0, -0.987]‖ * (bb p y * bb q y)) - 8 * ∫ (y : Space), 1 / ‖y - !₂[0, 0, 1.851]‖ * (bb p y * bb q y)
    simp (disch := fun_prop) only [form₁,vv,add_mul,mul_assoc,integral_add,integral_finsetSum,integral_div,integral_const_mul]
    --> ⊢ ∑ x, (∫ (a : Space), pd (unit x) (bb p) a * pd (unit x) (bb q) a) / 2 + ((-15 * ∫ (a : Space), 1 / ‖a - cP‖ * (bb p a * bb q a)) + -8 * ∫ (a : Space), 1 / ‖a - cO‖ * (bb p a * bb q a)) = …
    simp only [cP,cO,←sum_div]; /-> ⊢ (∑ i, ∫ (a : Space), pd (unit i) (bb p) a * pd (unit i) (bb q) a) / 2 + ((-15 * ∫ (a : Space), 1 / ‖a - !₂[0, 0, -0.987]‖ * (bb p a * bb q a)) + -8 * ∫ (a : Space), 1 / ‖a - !₂[0, 0, 1.851]‖ * (bb p a * bb q a)) = … -/ ring
  --> p : ℕ;  hp : p < 55;  q : ℕ;  hq : q < 55;  z : 0 < ex p + ex q
  --> ⊢ ∑ r ∈ range 55, ∑ s ∈ range 55, ((D0 p q + D1 p q) * (D0 r s + D1 r s) - D0 p s * D0 q r - D1 p s * D1 q r) * ∫ (y : Space) (z : Space), (bb p * bb q) y * (bb r * bb s) z / ‖y - z‖ = ∑ r ∈ range 55, ∑ s ∈ range 55, ((D0 p q + D1 p q) * (D0 r s + D1 r s) - D0 p s * D0 q r - D1 p s * D1 q r) * GG p q r s
  · refine sum_congr rfl fun r hr => sum_congr rfl fun s hs => ?_
    --> r : ℕ;  hr : r ∈ range 55;  s : ℕ;  hs : s ∈ range 55
    --> ⊢ ((D0 p q + D1 p q) * (D0 r s + D1 r s) - D0 p s * D0 q r - D1 p s * D1 q r) * ∫ (y : Space) (z : Space), (bb p * bb q) y * (bb r * bb s) z / ‖y - z‖ = ((D0 p q + D1 p q) * (D0 r s + D1 r s) - D0 p s * D0 q r - D1 p s * D1 q r) * GG p q r s
    congr 1
    --> ⊢ ∫ (y : Space) (z : Space), (bb p * bb q) y * (bb r * bb s) z / ‖y - z‖ = GG p q r s
    simp only [Pi.mul_apply,bb]
    --> ⊢ ∫ (y : Space) (z : Space), gto (ex p) (WithLp.toLp 2 fun k => ce p ↑k) (fun k => an p ↑k) y * gto (ex q) (WithLp.toLp 2 fun k => ce q ↑k) (fun k => an q ↑k) y * (gto (ex r) (WithLp.toLp 2 fun k => ce r ↑k) (fun k => an r ↑k) z * gto (ex s) (WithLp.toLp 2 fun k => ce s ↑k) (fun k => an s ↑k) z) / ‖y - z‖ = GG p q r s
    rw [gto_repulsion z (pp r (mem_range.1 hr) s (mem_range.1 hs))]
    simp only [hermiteCoulomb_eq]; rfl
end
end

-- Module Lo
def Lo.Facts : Prop :=
  (∀ «i» : ℕ, «i» < (2000001 : ℕ) → ((Numerics.«cell» ((((Nat.cast «i» : ℝ)) / (100000 : ℝ)) - (10 : ℝ))) ≤ (6.241 : ℝ))) ∧
  True
section
open QM Numerics Finset
noncomputable section
lemma kpos : 0<kk := by unfold kk; /-> ⊢ 0 < Real.pi / 5.676 -/ positivity
lemma capb (t u r:ℝ) (h:|t-u|≤0.00001) (hr:|t|≤r) : t.sin^2/r≤cap u.sin u := by
  have a : |t.sin|≤|u.sin|+0.00001 := by linarith [Real.abs_sin_sub_sin_le t u,abs_sub_abs_le_abs_sub t.sin u.sin]
  have b : |u|-0.00001≤r := by linarith [abs_sub_abs_le_abs_sub u t,abs_sub_comm t u]
  have c : |t.sin|≤r := Real.abs_sin_le_abs.trans hr
  unfold cap
  --> ⊢ Real.sin t ^ 2 / r ≤ (|Real.sin u| + 1e-5) ^ 2 / max (|Real.sin u| + 1e-5) (|u| - 1e-5)
  rcases ((abs_nonneg t).trans hr).eq_or_lt with e|e
  --> e : 0 = r
  · rw [←e,div_zero]; /-> ⊢ 0 ≤ (|Real.sin u| + 1e-5) ^ 2 / max (|Real.sin u| + 1e-5) (|u| - 1e-5) -/ positivity
  --> e : 0 < r
  rw [div_le_div_iff₀ e (by positivity),←sq_abs t.sin,mul_max_of_nonneg _ _ (sq_nonneg _)]
  --> ⊢ max (|Real.sin t| ^ 2 * (|Real.sin u| + 1e-5)) (|Real.sin t| ^ 2 * (|u| - 1e-5)) ≤ (|Real.sin u| + 1e-5) ^ 2 * r
  apply max_le
  --> ⊢ |Real.sin t| ^ 2 * (|Real.sin u| + 1e-5) ≤ (|Real.sin u| + 1e-5) ^ 2 * r
  · have := mul_le_mul_of_nonneg_right (mul_le_mul a c (abs_nonneg _) (by positivity)) ((abs_nonneg _).trans a)
    --> this : |Real.sin t| * |Real.sin t| * (|Real.sin u| + 1e-5) ≤ (|Real.sin u| + 1e-5) * r * (|Real.sin u| + 1e-5)
    linarith
  --> ⊢ |Real.sin t| ^ 2 * (|u| - 1e-5) ≤ (|Real.sin u| + 1e-5) ^ 2 * r
  · exact (mul_le_mul_of_nonneg_left b (sq_nonneg _)).trans (by gcongr)
lemma line1 (h:Lo.Facts) (t r s:ℝ) (hr:|t|≤r) (hs:|t-Real.pi/2| ≤ s) :
    kk*(15*(t.sin^2/r)+8*(t.cos^2/s))+kk^2/2-4.5*t.sin^2≤6.241 := by
  have k := kpos
  --> k : 0 < kk
  by_cases c:|t|≤10
  --> c : |t| ≤ 10
  · rw [abs_le] at c
    --> c : -10 ≤ t ∧ t ≤ 10
    have f := Nat.floor_le (a:=(t+10)*100000) (by linarith)
    --> f : ↑⌊(t + 10) * 100000⌋₊ ≤ (t + 10) * 100000
    have g := Nat.lt_floor_add_one ((t+10)*100000)
    --> g : (t + 10) * 100000 < ↑⌊(t + 10) * 100000⌋₊ + 1
    generalize ⌊(t+10)*100000⌋₊=i at f g
    --> i : ℕ;  f : ↑i ≤ (t + 10) * 100000;  g : (t + 10) * 100000 < ↑i + 1
    have H := h.1 i (by exact_mod_cast (by linarith : (i:ℝ)<2000001))
    --> H : cell (↑i / 100000 - 10) ≤ 6.241
    have d : |t-((i:ℝ)/100000-10)|≤0.00001 := by rw [abs_le]; /-> ⊢ -1e-5 ≤ t - (↑i / 100000 - 10) ∧ t - (↑i / 100000 - 10) ≤ 1e-5 -/ constructor <;> linarith
    generalize (i:ℝ)/100000-10=u at H d
    --> u : ℝ;  H : cell u ≤ 6.241;  d : |t - u| ≤ 1e-5
    have a := capb t u r d hr
    --> a : Real.sin t ^ 2 / r ≤ cap (Real.sin u) u
    have b := capb _ (u-Real.pi/2) s (by simpa using d) hs
    --> b : Real.sin (t - Real.pi / 2) ^ 2 / s ≤ cap (Real.sin (u - Real.pi / 2)) (u - Real.pi / 2)
    rw [Real.sin_sub_pi_div_two t,neg_sq] at b
    --> b : Real.cos t ^ 2 / s ≤ cap (Real.sin (u - Real.pi / 2)) (u - Real.pi / 2)
    have e := abs_le.1 ((Real.abs_sin_sub_sin_le t u).trans d)
    --> e : -1e-5 ≤ Real.sin t - Real.sin u ∧ Real.sin t - Real.sin u ≤ 1e-5
    have : u.sin^2-0.00002≤t.sin^2 := by
      rcases le_total 0 (u.sin+t.sin) with w|w <;> nlinarith only [w,e.1,e.2,t.sin_le_one,u.sin_le_one,t.neg_one_le_sin,u.neg_one_le_sin]
    unfold cell at H
    --> H : kk * (15 * cap (Real.sin u) u + 8 * cap (Real.sin (u - Real.pi / 2)) (u - Real.pi / 2)) + kk ^ 2 / 2 - 4.5 * (Real.sin u ^ 2 - 2e-5) ≤ 6.241
    nlinarith only [H,this,a,b,k]
  --> c : ¬|t| ≤ 10
  · have p := Real.pi_le_four
    --> p : Real.pi ≤ 4
    have := abs_sub_abs_le_abs_sub t (Real.pi/2)
    --> this : |t| - |Real.pi / 2| ≤ |t - Real.pi / 2|
    rw [abs_of_pos Real.pi_div_two_pos] at this
    --> this : |t| - Real.pi / 2 ≤ |t - Real.pi / 2|
    have a : t.sin^2/r≤1/8 := by rw [div_le_iff₀] <;> linarith [t.sin_sq_le_one]
    have b : t.cos^2/s≤1/8 := by rw [div_le_iff₀] <;> linarith [t.cos_sq_le_one]
    have : kk≤1 := by unfold kk; /-> ⊢ Real.pi / 5.676 ≤ 1 -/ rw [div_le_iff₀] <;> linarith
    nlinarith only [a,b,this,k,sq_nonneg t.sin]
def th (y:Space) := kk*(y 2+0.987)
def xc (y:Space) := Real.cos (th y)
def xs (y:Space) := Real.sin (th y)
@[fun_prop] lemma tc : Tempered xc := by unfold xc th; fun_prop
@[fun_prop] lemma ts : Tempered xs := by unfold xs th; fun_prop
lemma cs1 (y) : xc y^2+xs y^2=1 := Real.cos_sq_add_sin_sq _
lemma grd (y) : gradSq xc y/2+gradSq xs y/2=kk^2/2 := by
  have d : DifferentiableAt ℝ th y := by unfold th; /-> ⊢ DifferentiableAt ℝ (fun y => kk * (y.ofLp 2 + 0.987)) y -/ fun_prop
  have e (v:Space) : pd v th y=kk*v 2 := pd_of_line d (by
    --> v : Space  ⊢ HasDerivAt (fun t => th (y + t • v)) (kk * v.ofLp 2) 0
    simpa [th] using ((((hasDerivAt_id (0:ℝ)).mul_const (v 2)).const_add (y 2)).add_const 0.987).const_mul kk)
  unfold gradSq xc xs
  --> ⊢ (∑ k, pd (unit k) (fun y => Real.cos (th y)) y ^ 2) / 2 + (∑ k, pd (unit k) (fun y => Real.sin (th y)) y ^ 2) / 2 = kk ^ 2 / 2
  simp only [pd_comp (Real.hasDerivAt_cos _) d,pd_comp (Real.hasDerivAt_sin _) d,e]
  --> ⊢ (∑ x, (-Real.sin (th y) * (kk * (unit x).ofLp 2)) ^ 2) / 2 + (∑ x, (Real.cos (th y) * (kk * (unit x).ofLp 2)) ^ 2) / 2 = kk ^ 2 / 2
  simp [Fin.sum_univ_three,QM.unit]
  --> ⊢ (Real.sin (th y) * kk) ^ 2 / 2 + (Real.cos (th y) * kk) ^ 2 / 2 = kk ^ 2 / 2
  linear_combination kk^2/2*Real.cos_sq_add_sin_sq (th y)
lemma ptw (h:Lo.Facts) (y) : (-15/‖y-cP‖+12.5)*xc y^2+(-8/‖y-cO‖+8)*xs y^2≤vv y-kk^2/2+(12.5+6.241) := by
  have k := kpos
  --> k : 0 < kk
  have n (c:Space) : |kk*(y 2-c 2)|≤kk*‖y-c‖ := by
    rw [abs_mul,abs_of_pos k]; gcongr; /-> ⊢ |y.ofLp 2 - c.ofLp 2| ≤ ‖y - c‖ -/ exact PiLp.norm_apply_le (y-c) 2
  have H := line1 h (th y) (kk*‖y-cP‖) (kk*‖y-cO‖) (by simpa [th,cP] using n cP) (by
    --> ⊢ |th y - Real.pi / 2| ≤ kk * ‖y - cO‖
    refine le_of_eq_of_le (congrArg abs ?_) (n cO)
    --> ⊢ th y - Real.pi / 2 = kk * (y.ofLp 2 - cO.ofLp 2)
    simp [th,cO,kk]; /-> ⊢ Real.pi / 5.676 * (y.ofLp 2 + 0.987) - Real.pi / 2 = Real.pi / 5.676 * (y.ofLp 2 - 1.851) -/ ring)
  --> H : kk * (15 * (Real.sin (th y) ^ 2 / (kk * ‖y - cP‖)) + 8 * (Real.cos (th y) ^ 2 / (kk * ‖y - cO‖))) + kk ^ 2 / 2 - 4.5 * Real.sin (th y) ^ 2 ≤ 6.241
  have e (a b r s:ℝ) : kk*(15*(a/(kk*r))+8*(b/(kk*s)))=15*a/r+8*b/s := by
    linear_combination (15*a/r+8*b/s)*mul_inv_cancel₀ k.ne'
  rw [e] at H
  --> H : 15 * Real.sin (th y) ^ 2 / ‖y - cP‖ + 8 * Real.cos (th y) ^ 2 / ‖y - cO‖ + kk ^ 2 / 2 - 4.5 * Real.sin (th y) ^ 2 ≤ 6.241
  simp only [xc,xs,vv,Real.cos_sq'] at H ⊢
  --> H : 15 * Real.sin (th y) ^ 2 / ‖y - cP‖ + 8 * (1 - Real.sin (th y) ^ 2) / ‖y - cO‖ + kk ^ 2 / 2 - 4.5 * Real.sin (th y) ^ 2 ≤ 6.241
  --> ⊢ (-15 / ‖y - cP‖ + 12.5) * (1 - Real.sin (th y) ^ 2) + (-8 / ‖y - cO‖ + 8) * Real.sin (th y) ^ 2 ≤ -15 * (1 / ‖y - cP‖) + -8 * (1 / ‖y - cO‖) - kk ^ 2 / 2 + (12.5 + 6.241)
  linear_combination H
def ww (Z:ℝ) (n:ℕ) (q:ℕ×ℤ×ℕ) := bohrLevel Z n-bohrLevel Z (q.2.2+q.1)
def ff (Z:ℝ) (c:Space) (x:Space→ℝ) (q:ℕ×ℤ×ℕ) (y:Space) := hydrogenState Z q (y-c)*x y
lemma oneb (h:Lo.Facts) (u:Space→ℝ) (hu:Test u) : -(12.5+6.241)*(∫y,u y^2)≤form₁ vv u u+
    (∑q∈hydrogenShells 2,ww 15 2 q*(∫y,ff 15 cP xc q y*u y)^2+∑q∈hydrogenShells 1,ww 8 1 q*(∫y,ff 8 cO xs q y*u y)^2) := by
  have tu := hu.trial
  --> tu : Trial u
  have c : Test fun y=>xc y*u y := ⟨ContDiff.mul (by unfold xc th; fun_prop) hu.smooth,hu.compact.mul_left⟩
  have s : Test fun y=>xs y*u y := ⟨ContDiff.mul (by unfold xs th; fun_prop) hu.smooth,hu.compact.mul_left⟩
  have a := hydrogen_shells (Z:=15) (by norm_num) cP 2 c
  --> a : (bohrLevel 15 2 * ∫ (x : Space), (xc x * u x) ^ 2) - ∑ q ∈ hydrogenShells 2, (bohrLevel 15 2 - bohrLevel 15 (q.2.2 + q.1)) * (∫ (x : Space), hydrogenState 15 q (x - cP) * (xc x * u x)) ^ 2 ≤ form₁ (fun x => -15 / ‖x - cP‖) (fun y => xc y * u y) fun y => xc y * u y
  have b := hydrogen_shells (Z:=8) (by norm_num) cO 1 s
  --> b : (bohrLevel 8 1 * ∫ (x : Space), (xs x * u x) ^ 2) - ∑ q ∈ hydrogenShells 1, (bohrLevel 8 1 - bohrLevel 8 (q.2.2 + q.1)) * (∫ (x : Space), hydrogenState 8 q (x - cO) * (xs x * u x)) ^ 2 ≤ form₁ (fun x => -8 / ‖x - cO‖) (fun y => xs y * u y) fun y => xs y * u y
  have i := ims_form₁ wv univ (χ:=![xc,xs]) (by simp [Fin.forall_fin_two,tc,ts]) (by simpa using cs1) tu
  --> i : (∑ a, form₁ vv (fun x => ![xc, xs] a x * u x) fun x => ![xc, xs] a x * u x) = form₁ (fun x => vv x + ∑ a, gradSq (![xc, xs] a) x / 2) u u
  simp only [Fin.sum_univ_two,Matrix.cons_val_zero,Matrix.cons_val_one,grd] at i
  --> i : ((form₁ vv (fun x => xc x * u x) fun x => xc x * u x) + form₁ vv (fun x => xs x * u x) fun x => xs x * u x) = form₁ (fun x => vv x + kk ^ 2 / 2) u u
  rw [form₁_self (by fun_prop) c.trial] at a i
  --> a : … ≤ (∫ (x : Space), gradSq (fun y => xc y * u y) x) / 2 + ∫ (x : Space), -15 / ‖x - cP‖ * (xc x * u x) ^ 2
  --> i : (((∫ (x : Space), gradSq (fun y => xc y * u y) x) / 2 + ∫ (x : Space), vv x * (xc x * u x) ^ 2) + …) = …
  rw [form₁_self (by fun_prop) s.trial] at b i
  --> b : … ≤ (∫ (x : Space), gradSq (fun y => xs y * u y) x) / 2 + ∫ (x : Space), -8 / ‖x - cO‖ * (xs x * u x) ^ 2
  --> i : … + ((∫ (x : Space), gradSq (fun y => xs y * u y) x) / 2 + ∫ (x : Space), vv x * (xs x * u x) ^ 2) = …
  rw [form₁_self (by fun_prop) tu] at i ⊢
  --> i : … = (∫ (x : Space), gradSq u x) / 2 + ∫ (x : Space), (vv x + kk ^ 2 / 2) * u x ^ 2
  --> ⊢ … ≤ ((∫ (x : Space), gradSq u x) / 2 + ∫ (x : Space), vv x * u x ^ 2) + …
  have m : ∫y,((-15/‖y-cP‖*(xc y*u y)^2+12.5*(xc y*u y)^2)+(-8/‖y-cO‖*(xs y*u y)^2+8*(xs y*u y)^2)+(vv y+kk^2/2)*u y^2) ≤ ∫y,(vv y*(xc y*u y)^2+vv y*(xs y*u y)^2+vv y*u y^2+(12.5+6.241)*u y^2) := by
    refine integral_mono (by fun_prop) (by fun_prop) fun y => ?_
    --> y : Space
    --> ⊢ -15 / ‖y - cP‖ * (xc y * u y) ^ 2 + 12.5 * (xc y * u y) ^ 2 + (-8 / ‖y - cO‖ * (xs y * u y) ^ 2 + 8 * (xs y * u y) ^ 2) + (vv y + kk ^ 2 / 2) * u y ^ 2 ≤ vv y * (xc y * u y) ^ 2 + vv y * (xs y * u y) ^ 2 + vv y * u y ^ 2 + (12.5 + 6.241) * u y ^ 2
    dsimp only
    linear_combination mul_le_mul_of_nonneg_right (ptw h y) (sq_nonneg (u y))-vv y*u y^2*cs1 y
  simp (disch := fun_prop) only [integral_add,integral_const_mul] at m
  --> m : ((∫ (a : Space), -15 / ‖a - cP‖ * (xc a * u a) ^ 2) + 12.5 * ∫ (a : Space), (xc a * u a) ^ 2) + ((∫ (a : Space), -8 / ‖a - cO‖ * (xs a * u a) ^ 2) + 8 * ∫ (a : Space), (xs a * u a) ^ 2) + ∫ (a : Space), (vv a + kk ^ 2 / 2) * u a ^ 2 ≤ (((∫ (a : Space), vv a * (xc a * u a) ^ 2) + ∫ (a : Space), vv a * (xs a * u a) ^ 2) + ∫ (a : Space), vv a * u a ^ 2) + (12.5 + 6.241) * ∫ (a : Space), u a ^ 2
  simp only [ww,ff,mul_assoc]
  --> ⊢ … ≤ … + (∑ q ∈ hydrogenShells 2, (bohrLevel 15 2 - bohrLevel 15 (q.2.2 + q.1)) * (∫ (y : Space), hydrogenState 15 q (y - cP) * (xc y * u y)) ^ 2 + ∑ q ∈ hydrogenShells 1, (bohrLevel 8 1 - bohrLevel 8 (q.2.2 + q.1)) * (∫ (y : Space), hydrogenState 8 q (y - cO) * (xs y * u y)) ^ 2)
  rw [show bohrLevel 15 2= -12.5 by norm_num [bohrLevel]] at a ⊢
  --> a : (-12.5 * ∫ (x : Space), (xc x * u x) ^ 2) - ∑ q ∈ hydrogenShells 2, (-12.5 - bohrLevel 15 (q.2.2 + q.1)) * … ≤ …
  --> ⊢ … ≤ … + (∑ q ∈ hydrogenShells 2, (-12.5 - bohrLevel 15 (q.2.2 + q.1)) * … + …)
  rw [show bohrLevel 8 1= -8 by norm_num [bohrLevel]] at b ⊢
  --> b : (-8 * ∫ (x : Space), (xs x * u x) ^ 2) - ∑ q ∈ hydrogenShells 1, (-8 - bohrLevel 8 (q.2.2 + q.1)) * … ≤ …
  --> ⊢ … ≤ … + (… + ∑ q ∈ hydrogenShells 1, (-8 - bohrLevel 8 (q.2.2 + q.1)) * …)
  linarith
lemma ffs {Z:ℝ} (z:0<Z) (c:Space) {x:Space→ℝ} (t:Tempered x) (b:∀y,x y^2≤1) (n q) (h:q∈hydrogenShells n) :
    Rapid (ff Z c x q) ∧ 0≤ww Z n q ∧ ww Z n q*(∫y,ff Z c x q y^2)≤ww Z n q := by
  have a := trial_hydrogenState z h
  --> a : Trial (hydrogenState Z q)
  have a' : Trial fun y=>hydrogenState Z q (y-c) := by fun_prop
  have w : 0≤ww Z n q := sub_nonneg.2 ((by
    --> ⊢ bohrLevel Z (q.2.2 + q.1) ≤ bohrLevel Z n
    have := (mem_filter.1 h).2.2.le
    --> this : q.2.2 + q.1 ≤ n
    unfold bohrLevel; /-> ⊢ -(Z / (↑(q.2.2 + q.1) + 1)) ^ 2 / 2 ≤ -(Z / (↑n + 1)) ^ 2 / 2 -/ gcongr))
  unfold ff
  --> ⊢ (Rapid fun y => hydrogenState Z q (y - c) * x y) ∧ 0 ≤ ww Z n q ∧ ww Z n q * ∫ (y : Space), (hydrogenState Z q (y - c) * x y) ^ 2 ≤ ww Z n q
  refine ⟨by fun_prop,w,mul_le_of_le_one_right w ?_⟩
  --> ⊢ ∫ (y : Space), (hydrogenState Z q (y - c) * x y) ^ 2 ≤ 1
  have o := hydrogenState_orthonormal z h h
  --> o : ∫ (x : Space), hydrogenState Z q x * hydrogenState Z q x = if q = q then 1 else 0
  rw [if_pos rfl,←integral_sub_right_eq_self _ c] at o
  --> o : ∫ (x : Space), hydrogenState Z q (x - c) * hydrogenState Z q (x - c) ∂volume = 1
  rw [←o]
  --> ⊢ … ≤ ∫ (x : Space), hydrogenState Z q (x - c) * hydrogenState Z q (x - c) ∂volume
  refine integral_mono (by fun_prop) (by fun_prop) fun y=>?_
  --> y : Space
  --> ⊢ (hydrogenState Z q (y - c) * x y) ^ 2 ≤ hydrogenState Z q (y - c) * hydrogenState Z q (y - c)
  dsimp only
  nlinarith [b y,sq_nonneg (hydrogenState Z q (y-c))]
lemma many (h:Lo.Facts) (ψ) (hs:(molecule 23 12 nuclei).IsState ψ) :
    mean (pairSum fun r=>1/r) ψ+nuclearRepulsion nuclei≤(molecule 23 12 nuclei).energy ψ+23*(12.5+6.241)+373 := by
  have t : Test ψ := ⟨hs.1,hs.2.1⟩
  have a := ffs (Z:=15) (by norm_num) cP tc (fun _=>Real.cos_sq_le_one _) 2
  --> a : ∀ q ∈ hydrogenShells 2, Rapid (ff 15 cP xc q) ∧ 0 ≤ ww 15 2 q ∧ ww 15 2 q * ∫ (y : Space), ff 15 cP xc q y ^ 2 ≤ ww 15 2 q
  have b := ffs (Z:=8) (by norm_num) cO ts (fun _=>Real.sin_sq_le_one _) 1
  --> b : ∀ q ∈ hydrogenShells 1, Rapid (ff 8 cO xs q) ∧ 0 ≤ ww 8 1 q ∧ ww 8 1 q * ∫ (y : Space), ff 8 cO xs q y ^ 2 ≤ ww 8 1 q
  have F := fun s => filling_squares (up:=12) (e:= -(12.5+6.241)) (t:=(hydrogenShells 2).disjSum (hydrogenShells 1)) (w:=Sum.elim (ww 15 2) (ww 8 1)) (f:=Sum.elim (ff 15 cP xc) (ff 8 cO xs)) s (by norm_num) hs.2.2.1 t wv
    (by rintro (q|q) m; /-> s : ℕ;  q : ℕ × ℤ × ℕ;  m : Sum.inl q ∈ (hydrogenShells 2).disjSum (hydrogenShells 1)  ⊢ Rapid (Sum.elim (ff 15 cP xc) (ff 8 cO xs) (Sum.inl q)) -/ exacts [(a q (by simpa using m)).1,(b q (by simpa using m)).1])
    (by rintro (q|q) m; /-> s : ℕ;  q : ℕ × ℤ × ℕ;  m : Sum.inl q ∈ (hydrogenShells 2).disjSum (hydrogenShells 1)  ⊢ 0 ≤ Sum.elim (ww 15 2) (ww 8 1) (Sum.inl q) -/ exacts [(a q (by simpa using m)).2.1,(b q (by simpa using m)).2.1])
    (fun u hu=>by rw [sum_disjSum]; /-> s : ℕ;  u : Space → ℝ;  hu : Test u  ⊢ -(12.5 + 6.241) * ∫ (y : Space), u y ^ 2 ≤ form₁ vv u u + (∑ x ∈ hydrogenShells 2, Sum.elim (ww 15 2) (ww 8 1) (Sum.inl x) * (∫ (y : Space), Sum.elim (ff 15 cP xc) (ff 8 cO xs) (Sum.inl x) y * u y) ^ 2 + ∑ x ∈ hydrogenShells 1, Sum.elim (ww 15 2) (ww 8 1) (Sum.inr x) * (∫ (y : Space), Sum.elim (ff 15 cP xc) (ff 8 cO xs) (Sum.inr x) y * u y) ^ 2) -/ exact oneb h u hu)
  --> F : ∀ (s : ℕ), (↑(spinCount 23 12 s) * -(12.5 + 6.241) - ∑ a ∈ (hydrogenShells 2).disjSum (hydrogenShells 1), Sum.elim (ww 15 2) (ww 8 1) a * ∫ (y : Space), Sum.elim (ff 15 cP xc) (ff 8 cO xs) a y ^ 2) * ∫ (x : Config 23), ψ x ^ 2 ≤ ∑ i with spin 12 i = s, ((∫ (x : Config 23), gradSqOf i ψ x) / 2 + ∫ (x : Config 23), vv (x i) * ψ x ^ 2)
  have G := add_spins (F 0) (F 1)
  have A := (sum_le_sum fun q m=>(a q m).2.2).trans (c:=162.5) (by rw [sum_hydrogenShells]; /-> ⊢ ∑ l ∈ range 2, ∑ k ∈ range (2 * l + 1), ∑ j ∈ range (2 - l), ww 15 2 (l, ↑k - ↑l, j) ≤ 162.5 -/ norm_num [sum_range_succ,ww,bohrLevel])
  --> A : ∑ i ∈ hydrogenShells 2, ww 15 2 i * ∫ (y : Space), ff 15 cP xc i y ^ 2 ≤ 162.5
  have B := (sum_le_sum fun q m=>(b q m).2.2).trans (c:=24) (by rw [sum_hydrogenShells]; /-> ⊢ ∑ l ∈ range 1, ∑ k ∈ range (2 * l + 1), ∑ j ∈ range (1 - l), ww 8 1 (l, ↑k - ↑l, j) ≤ 24 -/ norm_num [sum_range_succ,ww,bohrLevel])
  --> B : ∑ i ∈ hydrogenShells 1, ww 8 1 i * ∫ (y : Space), ff 8 cO xs i y ^ 2 ≤ 24
  simp only [sum_disjSum,Sum.elim_inl,Sum.elim_inr,hs.2.2.2,sum_add_distrib,show spinCount 23 12 0=12 from rfl,show spinCount 23 12 1=11 from rfl,Nat.cast_ofNat] at G
  have w := (regular_molecule 23 12 nuclei).weight
  --> w : Weight (molecule 23 12 nuclei).potential
  have e (x:Config 23) : pairSum (fun r=>1/r) x=(molecule 23 12 nuclei).potential x-nuclearRepulsion nuclei-∑i,vv (x i) := by
    simp only [←vve,molecule,coulomb,pairSum,sum_sub_distrib,sum_neg_distrib]; /-> ⊢ ∑ x_1, ∑ x_2 < x_1, 1 / ‖x x_1 - x x_2‖ = ∑ x_1, ∑ x_2 < x_1, 1 / ‖x x_1 - x x_2‖ - ∑ x_1, (List.map (fun n => n.1 / ‖x x_1 - n.2‖) nuclei).sum + nuclearRepulsion nuclei - nuclearRepulsion nuclei - -∑ x_1, (List.map (fun n => n.1 / ‖x x_1 - n.2‖) nuclei).sum -/ ring
  have I (i:Fin 23) : Integrable fun x:Config 23=>vv (x i)*ψ x^2 := by unfold vv; /-> ⊢ Integrable (fun x => (-15 * (1 / ‖x i - cP‖) + -8 * (1 / ‖x i - cO‖)) * ψ x ^ 2) volume -/ fun_prop
  rw [energy_eq w t.trial]
  --> ⊢ … ≤ (∑ i, (∫ (x : Config 23), gradSqOf i ψ x) / (2 * (molecule 23 12 nuclei).mass i) + ∫ (x : Fin 23 → Space), (molecule 23 12 nuclei).potential x * ψ x ^ 2) + 23 * (12.5 + 6.241) + 373
  simp only [mean,e,sub_mul,sum_mul,show ∀i,(molecule 23 12 nuclei).mass i=1 from fun _=>rfl,mul_one]
  --> ⊢ (∫ (x : Fin 23 → Space), … - nuclearRepulsion nuclei * ψ x ^ 2 - ∑ i, vv (x i) * ψ x ^ 2) + nuclearRepulsion nuclei ≤ (∑ x, (∫ (x_1 : Config 23), gradSqOf x ψ x_1) / 2 + ∫ (x : Fin 23 → Space), (molecule 23 12 nuclei).potential x * ψ x ^ 2) + 23 * (12.5 + 6.241) + 373
  rw [integral_sub (by fun_prop) (integrable_finsetSum _ fun i _=>I i),integral_sub (by fun_prop) (by fun_prop),integral_finsetSum _ fun i _=>I i,integral_const_mul,hs.2.2.2]
  --> ⊢ ((∫ (a : Config 23), (molecule 23 12 nuclei).potential a * ψ a ^ 2) - nuclearRepulsion nuclei * 1 - ∑ i, ∫ (a : Config 23), vv (a i) * ψ a ^ 2) + nuclearRepulsion nuclei ≤ …
  linarith
end
end

-- Module Main
theorem Facts.Up (h : _root_.Facts) : Up.Facts :=
  ⟨h.1, h.2.1, h.2.2.1, h.2.2.2.1, trivial⟩
theorem Facts.Lo (h : _root_.Facts) : Lo.Facts :=
  ⟨h.2.2.2.2.1, trivial⟩
section
theorem main : Facts → Claim (0) ∧ ¬Claim (346.3590001) := fun h => by
  --> ⊢ Claim 0 ∧ ¬Claim 346.3590001
  have m : quantity∈Set.Icc (0:ℝ) 346.359 := (QM.regular_molecule 23 12 nuclei).groundValue_mem (by
    --> ⊢ ∀ᶠ (ψ : QM.Config 23 → ℝ) in QM.nearGround (molecule 23 12 nuclei), mean (pairSum fun r => 1 / r) ψ ∈ Set.Icc 0 346.359
    filter_upwards [QM.nearGround_state (upper h.Up)] with ψ ⟨s,e⟩
    --> ψ : QM.Config 23 → ℝ;  s : (molecule 23 12 nuclei).IsState ψ
    --> e : (molecule 23 12 nuclei).energy ψ < nuclearRepulsion nuclei + Numerics.EU
    constructor
    --> ⊢ 0 ≤ mean (pairSum fun r => 1 / r) ψ
    · unfold mean pairSum; /-> ⊢ 0 ≤ ∫ (x : Fin 23 → Space), (∑ i, ∑ j < i, (fun r => 1 / r) ‖x i - x j‖) * ψ x ^ 2 -/ positivity
    --> ⊢ mean (pairSum fun r => 1 / r) ψ ≤ 346.359
    · have := many h.Lo ψ s
      --> this : mean (pairSum fun r => 1 / r) ψ + nuclearRepulsion nuclei ≤ (molecule 23 12 nuclei).energy ψ + 23 * (12.5 + 6.241) + 373
      unfold Numerics.EU at e
      --> e : (molecule 23 12 nuclei).energy ψ < nuclearRepulsion nuclei + -457.684
      linarith)
  exact ⟨m.1,fun c=>by unfold Claim at c; /-> c : 346.3590001 ≤ quantity  ⊢ False -/ linarith [m.2]⟩
end
```
